# Energy of the cluster BeLiH₄⁻: bounds proved in Lean

## Problem

I want rigorous lower and upper bounds on the ground-state energy of the cluster BeLiH₄⁻, in hartree. It has 12 electrons, whose total spin is free. The Hamiltonian is the nonrelativistic Coulomb one, with fixed point nuclei, and the energy includes their repulsion. The Lean file below gives their positions in bohr.

## Result

The exact value is between -39.53491 and -24.38687. The bounds differ by 38% of the size of the lower one.

## The claim in Lean 4

```lean
import Mathlib

open MeasureTheory

abbrev Space := EuclideanSpace ℝ (Fin 3)

/-- `N` quantum particles: their masses, their potential energy, and a condition on their wave function. -/
structure Particles (N : ℕ) where
  mass : Fin N → ℝ
  potential : (Fin N → Space) → ℝ
  Allowed : ((Fin N → Space) → ℝ) → Prop

def Particles.IsState {N : ℕ} (S : Particles N) (ψ : (Fin N → Space) → ℝ) : Prop :=
  ContDiff ℝ (⊤ : ℕ∞) ψ ∧ HasCompactSupport ψ ∧ S.Allowed ψ ∧ ∫ x, ψ x ^ 2 = 1

noncomputable def kinetic {N : ℕ} (mass : Fin N → ℝ) (ψ : (Fin N → Space) → ℝ)
    (x : Fin N → Space) : ℝ :=
  ∑ i, ∑ k, fderiv ℝ ψ x (Pi.single i (EuclideanSpace.single k 1)) ^ 2 / (2 * mass i)

noncomputable def Particles.energy {N : ℕ} (S : Particles N) (ψ : (Fin N → Space) → ℝ) : ℝ :=
  ∫ x, (kinetic S.mass ψ x + S.potential x * ψ x ^ 2)

noncomputable def Particles.groundEnergy {N : ℕ} (S : Particles N) : ℝ :=
  sInf (S.energy '' {ψ | S.IsState ψ})

/-- The Pauli principle for electrons, of which the first `up` have spin up and the rest spin down. -/
def Pauli {N : ℕ} (up : ℕ) (ψ : (Fin N → Space) → ℝ) : Prop :=
  ∀ i j : Fin N, i ≠ j → (i.val < up ↔ j.val < up) → ∀ x, ψ (x ∘ Equiv.swap i j) = -ψ x

/-- The Coulomb energy of electrons at `x`, among nuclei given as (charge, position). -/
noncomputable def coulomb {N : ℕ} (nuclei : List (ℝ × Space)) (x : Fin N → Space) : ℝ :=
  ∑ i, ((∑ j ∈ Finset.Iio i, 1 / ‖x i - x j‖) - (nuclei.map fun n => n.1 / ‖x i - n.2‖).sum)

/-- The Coulomb repulsion of the nuclei, with each pair counted once. -/
noncomputable def nuclearRepulsion : List (ℝ × Space) → ℝ
  | [] => 0
  | n :: rest => (rest.map fun m => n.1 * m.1 / ‖n.2 - m.2‖).sum + nuclearRepulsion rest

/-- `N` electrons, `up` of them with spin up, among fixed nuclei. -/
noncomputable def molecule (N up : ℕ) (nuclei : List (ℝ × Space)) : Particles N where
  mass _ := 1
  potential x := coulomb nuclei x + nuclearRepulsion nuclei
  Allowed := Pauli up

/-- The same particles, with a further condition on their wave function. -/
def Particles.restrict {N : ℕ} (S : Particles N) (P : ((Fin N → Space) → ℝ) → Prop) : Particles N :=
  { S with Allowed := fun ψ => S.Allowed ψ ∧ P ψ }

/-- The same particles, with `V` added to their potential energy. -/
def Particles.perturb {N : ℕ} (S : Particles N) (V : (Fin N → Space) → ℝ) : Particles N :=
  { S with potential := fun x => S.potential x + V x }

/-- The energy levels, by the min-max principle. They are counted from 0, with multiplicity. -/
noncomputable def Particles.level {N : ℕ} (S : Particles N) (k : ℕ) : ℝ :=
  sInf {E | ∃ ψ : Fin (k + 1) → (Fin N → Space) → ℝ, ∀ c : Fin (k + 1) → ℝ, ∑ a, c a ^ 2 = 1 →
    S.IsState (∑ a, c a • ψ a) ∧ S.energy (∑ a, c a • ψ a) ≤ E}

noncomputable def mean {N : ℕ} (f ψ : (Fin N → Space) → ℝ) : ℝ :=
  ∫ x, f x * ψ x ^ 2

/-- The value of `A` in the ground state, or its least value if there are several: the lower limit of
`A ψ` as the energy of `ψ` tends to the lowest. -/
noncomputable def Particles.groundValue {N : ℕ} (S : Particles N) (A : ((Fin N → Space) → ℝ) → ℝ) : ℝ :=
  sSup {a | ∃ ε > 0, ∀ ψ, S.IsState ψ → S.energy ψ ≤ S.groundEnergy + ε → a ≤ A ψ}

noncomputable def nuclei : List (ℝ × Space) :=
  [(4, !₂[0, 0, 1.973]), (3, !₂[0, 0, -2.525]), (1, !₂[0, 0, -5.739]),
   (1, !₂[0, -2.179, 0.42]), (1, !₂[0, 0, 4.583]), (1, !₂[0, 2.179, 0.42])]

noncomputable def quantity : ℝ :=
  (molecule 12 6 nuclei).groundEnergy

def Claim (bound : ℝ) : Prop :=
  bound ≤ quantity
```

## Numerical facts

These assertions were checked in ball arithmetic. The proof assumes them, as the proposition `Facts` about exact real numbers, with their definitions in the namespace `Numerics`. A body of `...` stands for an array in the certificate.

```python
# Left out here: 78 repetitive lines, which define qm_gauss_derivative, qm_gauss_coefficient, qm_boys_down, qm_hermite_coulomb, qm_expansion, qm_product, qm_overlap, qm_slopes, qm_triple, mu, ee, aa and more.

def iy(a: Nat) -> Nat:
    return 17821 if a==3 else 22179 if a==5 else 20000
def iz(a: Nat) -> Nat:
    return 21973 if a==0 else 17475 if a==1 else 14261 if a==2 else 24583 if a==4 else 20420
def dd(i: Nat, c: Nat) -> Nat:
    return (10*i-c)+(c-(10*i+10))
def nn(a: Nat, i: Nat, j: Nat) -> Nat:
    return min(500000,(dd(i,iy(a))**2+dd(j,iz(a))**2)//200)
def rr(n: Nat) -> Real:
    return sqrt(real(n)/5000)
def kk(a: Nat) -> Real:
    return ZZ(a)/aa(a)
def cc(a: Nat) -> Real:
    return kk(a)**2*(1/2-3/8*ss(a))+3/2*bb(a)
def gg(a: Nat, x: Real) -> Real:
    return exp(-bb(a)*x**2)
def uu(a: Nat, x: Real) -> Real:
    return cc(a)-bb(a)**2*x**2/2
def sf(x: Real) -> Real:
    return 2*mu()/sqrt(pi)*boys(0,mu()**2*x**2)
@table(6,500001)
def wt(a: Nat, n: Nat) -> Real:
    return aa(a)*gg(a,rr(n))
def rk(a: Nat) -> Real:
    return aa(a)*ss(a)*(3*kk(a)**5/(8*pi))
def nm(a: Nat) -> Real:
    return sum(ww(a,j)*sqrt(pi/(bb(a)+tt(a,j)))**3 for j in range(16))
def ds(a: Nat, b: Nat) -> Real:
    return sqrt(sum((XX(a,k)-XX(b,k))**2 for k in range(3)))
enn = sum(ZZ(a)*ZZ(b)/ds(a,b) for a in range(6) for b in range(a))
slf = sum(qq(a)*sf(ds(a,b))*qq(b) for a in range(6) for b in range(6))
low = enn-slf/2-6*sf(0)-12*ee()-2*sum(rk(a)*nm(a) for a in range(6))
assert 0<mu()
assert all(0<aa(a) and 0<bb(a) and 0<=ss(a) and ss(a)<=1 and 0<=qq(a) and qq(a)<=ZZ(a) and 0<ZZ(a) and 0<=cc(a) for a in range(6))
assert all(PP(a,n+1)<=PP(a,n) and ZZ(a)*(bb(a)*rr(n+1) if n==0 else min(bb(a)*rr(n+1),(1-gg(a,rr(n+1)))/rr(n)))-qq(a)*sf(rr(n+1))+aa(a)*max(uu(a,rr(n))*gg(a,rr(n)),uu(a,rr(n))*gg(a,rr(n+1)))<=PP(a,n) for a in range(6) for n in range(500000))
assert all(0<=PP(a,500000)-aa(a)*(cc(a)*gg(a,10)) and ZZ(a)-qq(a)*erf(mu()*10)<=10*(PP(a,500000)-aa(a)*(cc(a)*gg(a,10))) for a in range(6))
assert all(sum(PP(a,nn(a,i,j)) for a in range(6))<=ee() and sum(wt(a,nn(a,i,j)) for a in range(6))<=1 for i in range(3000) for j in range(3000))
assert all(0<=ww(a,j) and 0<=tt(a,j) for a in range(6) for j in range(16))
assert all(tt(a,0)==0 and exp(-2*kk(a)*10)<=ww(a,0) for a in range(6))
assert all(exp(-2*kk(a)*rr(n))<=sum(ww(a,j)*exp(-tt(a,j)*rr(n+1)**2) for j in range(16)) for a in range(6) for n in range(500000))

def ov(p: Nat, q: Nat, k: Nat) -> Real:
    return qm_overlap(al(p),YY(p,k),0,al(q),YY(q,k),0)
@table(56,56)
def SS(p: Nat, q: Nat) -> Real:
    return prod(ov(p,q,k) for k in range(3))
@table(56,56)
def KK(p: Nat, q: Nat) -> Real:
    return prod(qm_product(al(p),YY(p,k),0,al(q),YY(q,k),0,0) for k in range(3))
@table(56,56,3)
def ce(p: Nat, q: Nat, k: Nat) -> Real:
    return (al(p)*YY(p,k)+al(q)*YY(q,k))/(al(p)+al(q))
def ki(p: Nat, q: Nat) -> Real:
    return sum(prod(qm_slopes(al(p),YY(p,j),0,al(q),YY(q,j),0) if j==k else ov(p,q,j) for j in range(3)) for k in range(3))
def nu(p: Nat, q: Nat, a: Nat) -> Real:
    return 2*pi/(al(p)+al(q))*KK(p,q)*boys(0,(al(p)+al(q))*sum((ce(p,q,k)-XX(a,k))**2 for k in range(3)))
def er(p: Nat, q: Nat, r: Nat, s: Nat) -> Real:
    return 2*pi**2*sqrt(pi/((al(p)+al(q))+(al(r)+al(s))))/((al(p)+al(q))*(al(r)+al(s)))*KK(p,q)*KK(r,s)*boys(0,(al(p)+al(q))*(al(r)+al(s))/((al(p)+al(q))+(al(r)+al(s)))*sum((ce(p,q,k)-ce(r,s,k))**2 for k in range(3)))
@table(6,6)
def WW(i: Nat, j: Nat) -> Real:
    return sum(CC(j,p)*sum(SS(p,q)*CC(i,q) for q in range(56)) for p in range(56))-sum(WW(k,j)*WW(k,i)/WW(k,k) for k in range(i))
@table(6,56)
def UU(i: Nat, p: Nat) -> Real:
    return (CC(i,p)-sum(WW(k,i)/sqrt(WW(k,k))*UU(k,p) for k in range(i)))/sqrt(WW(i,i))
@table(56,56)
def DD(p: Nat, q: Nat) -> Real:
    return sum(UU(i,p)*UU(i,q) for i in range(6))
upp = enn+sum((DD(p,q)+DD(p,q))*(ki(p,q)/2-sum(ZZ(a)*nu(p,q,a) for a in range(6))) for p in range(56) for q in range(56))+sum(((DD(p,q)+DD(p,q))*(DD(r,s)+DD(r,s))-DD(p,s)*DD(q,r)-DD(p,s)*DD(q,r))*er(p,q,r,s) for p in range(56) for q in range(56) for r in range(56) for s in range(56))/2
assert all(0<al(p) for p in range(56))
assert all(0<WW(i,i) for i in range(6))

assert -39.53491 <= low
assert upp < -24.38687
```

The certificate's arrays, by value or by size: mu = 0.6964866641948091; ee = 0.5394449851781954; aa: 6; bb: 6; ss = [0.9999999999949893, 0.8377447637946778, 0.5584672752650013, 1.0, 0.9999999999966279, 1.0]; qq = [3.9999999999849782, 2.7595599325458444, 1.0, 0.999999999999614, 0.9999826458037042, 0.999999999999614]; PP: 6 × 500001; ww: 6 × 16; tt: 6 × 16; al: 56; YY: 56 × 3; CC: 6 × 56.

## Proof

Comments that start with `-->` or `/->` are Lean's own output: what is new in the first goal and its hypotheses before the next tactic, apart from very long entries. In them, … is a subterm that hasn't changed since that goal or hypothesis was last shown.

```lean
-- Left out here: 1283 repetitive declarations (Config, unit, unitOf, …, nuc).
section
section
open QM Numerics
lemma rep : nuclearRepulsion nuclei=enn := by rw [nuc,nuclearRepulsion_nucleiOf];/-> ⊢ ∑ a ∈ Finset.range 6, ∑ b ∈ Finset.range a, ZZ a * ZZ b / √(∑ k ∈ Finset.range 3, (XX a k - XX b k) ^ 2) = enn -/ rfl
end
end

-- Module R
section
section
open QM Numerics Finset
lemma sfe (r) : sf r=softCoulomb mu r := (softCoulomb_eq_boys _ _).symm
noncomputable def GG (a:ℕ) (r:ℝ) := ZZ a*((1-gg a r)/r)-qq a*sf r+aa a*(uu a r*gg a r)
lemma r0 (n) : 0≤rr n := Real.sqrt_nonneg _
lemma rM : rr 500000=10 := by
  rw [rr,Real.sqrt_eq_iff_mul_self_eq] <;> norm_num
lemma ganti {b r s:ℝ} (h:0≤b) (p:0≤r) (q:r ≤ s) : Real.exp (-b*s^2)≤Real.exp (-b*r^2) := by
  simp only [neg_mul];gcongr
lemma cell {n M:ℕ} {r:ℝ} (h:n≤M) (l:rr n≤r) : rr M≤r ∨ ∃k,n≤k ∧ k<M ∧ rr k≤r ∧ r≤rr (k+1) := by
  induction M,h using Nat.le_induction with
  --> ⊢ rr n ≤ r ∨ ∃ k, n ≤ k ∧ k < n ∧ rr k ≤ r ∧ r ≤ rr (k + 1)
  | base => exact .inl l
  | succ m h ih =>
    --> m : ℕ;  h : n ≤ m;  ih : rr m ≤ r ∨ ∃ k, n ≤ k ∧ k < m ∧ rr k ≤ r ∧ r ≤ rr (k + 1)
    --> ⊢ rr (m + 1) ≤ r ∨ ∃ k, n ≤ k ∧ k < m + 1 ∧ rr k ≤ r ∧ r ≤ rr (k + 1)
    rcases ih with i|⟨k,a,b,c⟩
    --> i : rr m ≤ r
    · exact (le_total (rr (m+1)) r).imp id fun z=>⟨m,h,by omega,i,z⟩
    --> k : ℕ;  a : n ≤ k;  b : k < m;  c : rr k ≤ r ∧ r ≤ rr (k + 1)
    · exact .inr ⟨k,a,by omega,c⟩
lemma env (h:N.Facts) {a n:ℕ} (ha:a<6) {r:ℝ} (p:0<r) (hn:n≤500000) (l:rr n≤r) : GG a r≤PP a n := by
  obtain ⟨m,h1,h2,h3,-⟩ := h
  --> m : 0 < mu
  --> h1 : ∀ a < 6, 0 < aa a ∧ 0 < bb a ∧ 0 ≤ ss a ∧ ss a ≤ 1 ∧ 0 ≤ qq a ∧ qq a ≤ ZZ a ∧ 0 < ZZ a ∧ 0 ≤ cc a
  --> h2 : ∀ a < 6, ∀ n < 500000, PP a (n + 1) ≤ PP a n ∧ (ZZ a * if n = 0 then bb a * rr (n + 1) else min (bb a * rr (n + 1)) ((1 - gg a (rr (n + 1))) / rr n)) - qq a * sf (rr (n + 1)) + aa a * max (uu a (rr n) * gg a (rr n)) (uu a (rr n) * gg a (rr (n + 1))) ≤ PP a n
  --> h3 : ∀ a < 6, 0 ≤ PP a 500000 - aa a * (cc a * gg a 10) ∧ ZZ a - qq a * erf (mu * 10) ≤ 10 * (PP a 500000 - aa a * (cc a * gg a 10))
  obtain ⟨A,B,-,-,Q,-,Z,C⟩ := h1 a ha
  --> A : 0 < aa a;  B : 0 < bb a;  Q : 0 ≤ qq a;  Z : 0 < ZZ a;  C : 0 ≤ cc a
  have mon (k) (h:n≤k) : k≤500000 → PP a k≤PP a n := by
    induction k,h using Nat.le_induction with
    --> ⊢ n ≤ 500000 → PP a n ≤ PP a n
    | base => simp
    --> i : k ≤ 500000 → PP a k ≤ PP a n  ⊢ k + 1 ≤ 500000 → PP a (k + 1) ≤ PP a n
    | succ k _ i => exact fun z=>(h2 a ha k (by omega)).1.trans (i (by omega))
  have g : 0<gg a r := Real.exp_pos _
  rcases cell hn l with t|⟨k,k1,k2,l,u⟩
  --> t : rr 500000 ≤ r
  · refine le_trans ?_ (mon _ hn le_rfl)
    --> ⊢ GG a r ≤ PP a 500000
    rw [rM] at t
    --> t : 10 ≤ r
    obtain ⟨x,y⟩ := h3 a ha
    --> x : 0 ≤ PP a 500000 - aa a * (cc a * gg a 10)
    --> y : ZZ a - qq a * erf (mu * 10) ≤ 10 * (PP a 500000 - aa a * (cc a * gg a 10))
    have e : erf (mu*10)≤erf (mu*r) := by
      have := softCoulomb_mono 1 (mul_le_mul_of_nonneg_left t m.le)
      --> this : (fun x => softCoulomb x 1) (mu * 10) ≤ (fun x => softCoulomb x 1) (mu * r)
      simpa only [softCoulomb_eq_erf _ one_ne_zero,mul_one,div_one] using this
    have v : uu a r*gg a r≤cc a*gg a 10 := mul_le_mul (sub_le_self _ (by positivity)) (ganti B.le (by norm_num) t) g.le C
    have w : ZZ a*((1-gg a r)/r)-qq a*sf r≤PP a 500000-aa a*(cc a*gg a 10) := by
      rw [sfe,softCoulomb_eq_erf _ p.ne',←mul_div_assoc,←mul_div_assoc,←sub_div,div_le_iff₀ p]
      --> ⊢ ZZ a * (1 - gg a r) - qq a * erf (mu * r) ≤ (PP a 500000 - aa a * (cc a * gg a 10)) * r
      nlinarith [mul_pos Z g,mul_le_mul_of_nonneg_left e Q,mul_le_mul_of_nonneg_left t x]
    unfold GG;/-> ⊢ ZZ a * ((1 - gg a r) / r) - qq a * sf r + aa a * (uu a r * gg a r) ≤ PP a 500000 -/ nlinarith
  --> k : ℕ;  k1 : n ≤ k;  k2 : k < 500000;  l : rr k ≤ r;  u : r ≤ rr (k + 1)
  · refine le_trans (le_trans ?_ (h2 a ha k k2).2) (mon k k1 k2.le)
    --> ⊢ GG a r ≤ (ZZ a * if k = 0 then bb a * rr (k + 1) else min (bb a * rr (k + 1)) ((1 - gg a (rr (k + 1))) / rr k)) - qq a * sf (rr (k + 1)) + aa a * max (uu a (rr k) * gg a (rr k)) (uu a (rr k) * gg a (rr (k + 1)))
    have g1 : gg a r≤gg a (rr k) := ganti B.le (r0 _) l
    have g2 : gg a (rr (k+1))≤gg a r := ganti B.le p.le u
    have z := r0 k
    --> z : 0 ≤ rr k
    refine add_le_add (sub_le_sub (mul_le_mul_of_nonneg_left ?_ Z.le) (mul_le_mul_of_nonneg_left ?_ Q)) (mul_le_mul_of_nonneg_left ?_ A.le)
    --> ⊢ (1 - gg a r) / r ≤ …
    · have v : (1-gg a r)/r≤bb a*rr (k+1) := by
        rw [div_le_iff₀ p,gg]
        --> ⊢ 1 - Real.exp (-bb a * r ^ 2) ≤ bb a * rr (k + 1) * r
        nlinarith [Real.add_one_le_exp (-bb a*r^2),mul_le_mul_of_nonneg_left u (mul_pos B p).le]
      split_ifs with k0
      --> k0 : k = 0  ⊢ (1 - gg a r) / r ≤ bb a * rr (k + 1)
      · exact v
      --> k0 : ¬k = 0  ⊢ (1 - gg a r) / r ≤ min (bb a * rr (k + 1)) ((1 - gg a (rr (k + 1))) / rr k)
      have : gg a r≤1 := by simpa [gg] using ganti B.le le_rfl p.le
      exact le_min v (div_le_div₀ (by linarith) (by linarith) (by unfold rr;positivity) l)
    --> ⊢ sf (rr (k + 1)) ≤ sf r
    · simp only [sfe,softCoulomb]
      --> ⊢ 2 / √Real.pi * ∫ (t : ℝ) in 0..mu, Real.exp (-t ^ 2 * rr (k + 1) ^ 2) ≤ 2 / √Real.pi * ∫ (t : ℝ) in 0..mu, Real.exp (-t ^ 2 * r ^ 2)
      exact mul_le_mul_of_nonneg_left (intervalIntegral.integral_mono m.le (Continuous.intervalIntegrable (by fun_prop) _ _) (Continuous.intervalIntegrable (by fun_prop) _ _) fun t=>ganti (sq_nonneg t) p.le u) (by positivity)
    --> ⊢ uu a r * gg a r ≤ max (uu a (rr k) * gg a (rr k)) (uu a (rr k) * gg a (rr (k + 1)))
    · have v : uu a r≤uu a (rr k) := by unfold uu;/-> ⊢ cc a - bb a ^ 2 * r ^ 2 / 2 ≤ cc a - bb a ^ 2 * rr k ^ 2 / 2 -/ gcongr
      refine (mul_le_mul_of_nonneg_right v g.le).trans ?_
      --> ⊢ uu a (rr k) * gg a r ≤ max (uu a (rr k) * gg a (rr k)) (uu a (rr k) * gg a (rr (k + 1)))
      rcases le_total 0 (uu a (rr k)) with s|s
      --> s : 0 ≤ uu a (rr k)
      · exact le_max_of_le_left (mul_le_mul_of_nonneg_left g1 s)
      --> s : uu a (rr k) ≤ 0
      · exact le_max_of_le_right (mul_le_mul_of_nonpos_left g2 s)
lemma grid1 (y:ℝ) : ∃i<3000,∀c:ℕ,c<29000 → (dd i c:ℝ)^2≤(y-c)^2 := by
  obtain ⟨i,e⟩ : ∃i,i=min 2999 ⌊y/10⌋₊ := ⟨_,rfl⟩
  refine ⟨i,by omega,fun c hc=>?_⟩
  --> c : ℕ;  hc : c < 29000
  rw [←sq_abs (y-c)]
  --> ⊢ ↑(dd i c) ^ 2 ≤ |y - ↑c| ^ 2
  apply pow_le_pow_left₀ (by positivity)
  --> ⊢ ↑(dd i c) ≤ |y - ↑c|
  have : dd i c=0 ∨ (i≠0 ∧ dd i c+c=10*i) ∨ (i=⌊y/10⌋₊ ∧ dd i c+10*i+10=c) := by unfold dd;/-> ⊢ 10 * i - c + (c - (10 * i + 10)) = 0 ∨ i ≠ 0 ∧ 10 * i - c + (c - (10 * i + 10)) + c = 10 * i ∨ i = ⌊y / 10⌋₊ ∧ 10 * i - c + (c - (10 * i + 10)) + 10 * i + 10 = c -/ omega
  rcases this with z|⟨a,b⟩|⟨a,b⟩
  --> z : dd i c = 0
  · simp [z]
  --> a : i ≠ 0;  b : dd i c + c = 10 * i
  · have := (Nat.le_floor_iff' a).1 (show i≤⌊y/10⌋₊ by omega)
    --> this : ↑i ≤ y / 10
    rify at b;/-> b : ↑(dd i c) + ↑c = 10 * ↑i -/ linarith [le_abs_self (y-c)]
  --> a : i = ⌊y / 10⌋₊;  b : dd i c + 10 * i + 10 = c
  · have := Nat.lt_floor_add_one (y/10)
    --> this : y / 10 < ↑⌊y / 10⌋₊ + 1
    rw [←a] at this
    --> this : y / 10 < ↑i + 1
    rify at b;/-> b : ↑(dd i c) + 10 * ↑i + 10 = ↑c -/ linarith [neg_le_abs (y-c)]
lemma grid (h:N.Facts) (x:Space) (hx:∀a,x≠RR a) : ∑a∈range 6,GG a ‖x-RR a‖≤ee ∧ ∑a∈range 6,aa a*gg a ‖x-RR a‖≤1 := by
  obtain ⟨i,hi,I⟩ := grid1 (1000*x 1+20000)
  --> i : ℕ;  hi : i < 3000;  I : ∀ c < 29000, ↑(dd i c) ^ 2 ≤ (1000 * x.ofLp 1 + 20000 - ↑c) ^ 2
  obtain ⟨j,hj,J⟩ := grid1 (1000*x 2+20000)
  --> j : ℕ;  hj : j < 3000;  J : ∀ c < 29000, ↑(dd j c) ^ 2 ≤ (1000 * x.ofLp 2 + 20000 - ↑c) ^ 2
  have k (a) (ha:a<6) : rr (nn a i j)≤‖x-RR a‖ := by
    obtain ⟨b,c,d,e⟩ : iy a<29000 ∧ iz a<29000 ∧ (iy a:ℝ)=1000*XX a 1+20000 ∧ (iz a:ℝ)=1000*XX a 2+20000 := by
      interval_cases a <;> norm_num [iy,iz,XX]
    have u := I _ b
    --> u : ↑(dd i (iy a)) ^ 2 ≤ (1000 * x.ofLp 1 + 20000 - ↑(iy a)) ^ 2
    have v := J _ c
    --> v : ↑(dd j (iz a)) ^ 2 ≤ (1000 * x.ofLp 2 + 20000 - ↑(iz a)) ^ 2
    rw [d] at u;rw [e] at v
    --> u : ↑(dd i (iy a)) ^ 2 ≤ (1000 * x.ofLp 1 + 20000 - (1000 * XX a 1 + 20000)) ^ 2
    --> v : ↑(dd j (iz a)) ^ 2 ≤ (1000 * x.ofLp 2 + 20000 - (1000 * XX a 2 + 20000)) ^ 2
    have w : 200*nn a i j≤dd i (iy a)^2+dd j (iz a)^2 := by unfold nn;/-> ⊢ 200 * min 500000 ((dd i (iy a) ^ 2 + dd j (iz a) ^ 2) / 200) ≤ dd i (iy a) ^ 2 + dd j (iz a) ^ 2 -/ omega
    rify at w
    --> w : 200 * ↑(nn a i j) ≤ ↑(dd i (iy a)) ^ 2 + ↑(dd j (iz a)) ^ 2
    rw [rr,EuclideanSpace.norm_eq];apply Real.sqrt_le_sqrt
    --> ⊢ ↑(nn a i j) / 5000 ≤ ∑ i, ‖(x - RR a).ofLp i‖ ^ 2
    simp [Fin.sum_univ_three,RR]
    --> ⊢ ↑(nn a i j) / 5000 ≤ (x.ofLp 0 - XX a 0) ^ 2 + (x.ofLp 1 - XX a 1) ^ 2 + (x.ofLp 2 - XX a 2) ^ 2
    linarith [sq_nonneg (x 0-XX a 0)]
  obtain ⟨u,v⟩ := h.2.2.2.2.1 i hi j hj
  --> u : ∑ a ∈ range 6, PP a (nn a i j) ≤ ee;  v : ∑ a ∈ range 6, wt a (nn a i j) ≤ 1
  refine ⟨(sum_le_sum fun a ha=>?_).trans u,(sum_le_sum fun a ha=>?_).trans v⟩ <;> rw [mem_range] at ha
  --> a : ℕ;  ha : a < 6  ⊢ GG a ‖x - RR a‖ ≤ PP a (nn a i j)
  · exact env h ha (norm_pos_iff.2 (sub_ne_zero.2 (hx a))) (min_le_left _ _) (k a ha)
  --> a : ℕ;  ha : a < 6  ⊢ aa a * gg a ‖x - RR a‖ ≤ wt a (nn a i j)
  · obtain ⟨A,B,-⟩ := h.2.1 a ha
    --> A : 0 < aa a;  B : 0 < bb a
    exact mul_le_mul_of_nonneg_left (ganti B.le (r0 _) (k a ha)) A.le
lemma major (h:N.Facts) {a:ℕ} (ha:a<6) {r:ℝ} (p:0≤r) : Real.exp (-2*kk a*r)≤∑j∈range 16,ww a j*Real.exp (-tt a j*r^2) := by
  obtain ⟨-,h1,-,-,-,w,t,c,-⟩ := h
  --> h1 : ∀ a < 6, 0 < aa a ∧ 0 < bb a ∧ 0 ≤ ss a ∧ ss a ≤ 1 ∧ 0 ≤ qq a ∧ qq a ≤ ZZ a ∧ 0 < ZZ a ∧ 0 ≤ cc a
  --> w : ∀ a < 6, ∀ j < 16, 0 ≤ ww a j ∧ 0 ≤ tt a j
  --> t : ∀ a < 6, tt a 0 = 0 ∧ Real.exp (-2 * kk a * 10) ≤ ww a 0
  --> c : ∀ a < 6, ∀ n < 500000, Real.exp (-2 * kk a * rr n) ≤ ∑ j ∈ range 16, ww a j * Real.exp (-tt a j * rr (n + 1) ^ 2)
  obtain ⟨A,-,-,-,-,-,Z,-⟩ := h1 a ha
  --> A : 0 < aa a;  Z : 0 < ZZ a
  have K : 0<kk a := div_pos Z A
  have e {s} (h:s≤r) : Real.exp (-2*kk a*r)≤Real.exp (-2*kk a*s) := Real.exp_le_exp.2 (by nlinarith)
  rcases cell (r:=r) (Nat.zero_le 500000) (by simpa [rr] using p) with l|⟨k,-,b,l,u⟩
  --> l : rr 500000 ≤ r
  · rw [rM] at l
    --> l : 10 ≤ r
    refine le_trans ?_ (single_le_sum (a:=0) (fun j hj=>mul_nonneg (w a ha j (mem_range.1 hj)).1 (Real.exp_pos _).le) (by simp))
    --> ⊢ Real.exp (-2 * kk a * r) ≤ ww a 0 * Real.exp (-tt a 0 * r ^ 2)
    simpa [(t a ha).1] using (e l).trans (t a ha).2
  --> k : ℕ;  b : k < 500000;  l : rr k ≤ r;  u : r ≤ rr (k + 1)
  · refine ((e l).trans (c a ha k b)).trans (sum_le_sum fun j hj=>?_)
    --> j : ℕ;  hj : j ∈ range 16
    --> ⊢ ww a j * Real.exp (-tt a j * rr (k + 1) ^ 2) ≤ ww a j * Real.exp (-tt a j * r ^ 2)
    obtain ⟨x,y⟩ := w a ha j (mem_range.1 hj)
    --> x : 0 ≤ ww a j;  y : 0 ≤ tt a j
    exact mul_le_mul_of_nonneg_left (ganti y p u) x
end
end

-- Module L
section
section
open QM Numerics Finset
set_option maxHeartbeats 1500000
noncomputable def ch (a:ℕ) := gto (bb a/2) (RR a) (fun _=>0)
noncomputable def fo (a:ℕ) (x:Space) := Real.exp (-kk a*‖x-RR a‖)*ch a x
lemma ch2 (a x) : ch a x^2=gg a ‖x-RR a‖ := by
  simp only [ch,gto,gg,pow_zero,prod_const_one,one_mul,←Real.exp_nat_mul];congr 1;push_cast;/-> ⊢ 2 * (-(bb a / 2) * ‖x - RR a‖ ^ 2) = -bb a * ‖x - RR a‖ ^ 2 -/ ring
lemma chl (a x) : lap (ch a) x=(bb a^2*‖x-RR a‖^2-3*bb a)*ch a x := by
  rw [ch,lap_gto]
  --> ⊢ (fun x => ∑ k, (↑0 * (↑0 - 1) * gto (bb a / 2) (RR a) (Function.update (fun x => 0) k (0 - 2)) x - 2 * (bb a / 2) * (2 * ↑0 + 1) * gto (bb a / 2) (RR a) (fun x => 0) x + 4 * (bb a / 2) ^ 2 * gto (bb a / 2) (RR a) (Function.update (fun x => 0) k (0 + 2)) x)) x = … * gto (bb a / 2) (RR a) (fun x => 0) x
  simp [gto,Fin.sum_univ_three,Fin.prod_univ_three,EuclideanSpace.norm_sq_eq,Function.update_apply]
  ring
lemma atom (h:N.Facts) {a} (ha:a<6) {u:Space→ℝ} (hu:Test u) : ∃F:Space→ℝ,Integrable F ∧ 0≤(∫x,F x)+rk a*(∫x,fo a x*u x)^2 ∧ ∀x,F x=aa a*gg a ‖x-RR a‖*(gradSq u x/2)+(GG a ‖x-RR a‖+(qq a*softCoulomb mu ‖x-RR a‖-ZZ a/‖x-RR a‖))*u x^2 := by
  obtain ⟨A,B,S,S1,-,-,Z,-⟩ := h.2.1 a ha
  --> A : 0 < aa a;  B : 0 < bb a;  S : 0 ≤ ss a;  S1 : ss a ≤ 1;  Z : 0 < ZZ a
  have c : ContDiff ℝ (⊤:ℕ∞) (ch a) := contDiff_gto
  have t : Test fun x=>ch a x*u x := hu.smooth_mul c
  have tc : Trial (ch a) := trial_gto (by positivity)
  have td (k) : Trial (pd (unit k) (ch a)) := trial_pd_gto (by positivity) k
  have g := hydrogen_gap (show 0<kk a from div_pos Z A) (RR a) t
  --> g : (-kk a ^ 2 / 8 * ∫ (x : Space), (ch a x * u x) ^ 2) - 3 * kk a ^ 5 / (8 * Real.pi) * (∫ (x : Space), Real.exp (-kk a * ‖x - RR a‖) * (ch a x * u x)) ^ 2 ≤ form₁ (fun x => -kk a / ‖x - RR a‖) (fun x => ch a x * u x) fun x => ch a x * u x
  have l := coulomb_le t (RR a) (kk a)
  --> l : 2 * kk a * ∫ (x : Space), 1 / ‖x - RR a‖ * (ch a x * u x) ^ 2 ≤ (∫ (x : Space), gradSq (fun x => ch a x * u x) x) + kk a ^ 2 * ∫ (x : Space), (ch a x * u x) ^ 2
  rw [form₁_self (by fun_prop) t.trial] at g
  --> g : … ≤ (∫ (x : Space), gradSq (fun x => ch a x * u x) x) / 2 + ∫ (x : Space), -kk a / ‖x - RR a‖ * (ch a x * u x) ^ 2
  have e : ∫x,-kk a/‖x-RR a‖*(ch a x*u x)^2= -kk a*∫x,1/‖x-RR a‖*(ch a x*u x)^2 := by
    rw [←integral_const_mul];congr 1;ext x;/-> x : Space  ⊢ -kk a / ‖x - RR a‖ * (ch a x * u x) ^ 2 = -kk a * (1 / ‖x - RR a‖ * (ch a x * u x) ^ 2) -/ ring
  rw [e] at g
  --> g : … ≤ … + -kk a * ∫ (x : Space), 1 / ‖x - RR a‖ * (ch a x * u x) ^ 2
  let T (k x) := ch a x^2*pd (unit k) u x^2-ch a x*pd (unit k) (pd (unit k) (ch a)) x*u x^2
  have iT (k) : Integrable (T k) := by have := td k;dsimp only [T];/-> this : Trial (pd (unit k) (ch a))  ⊢ Integrable (fun x => ch a x ^ 2 * pd (unit k) u x ^ 2 - ch a x * pd (unit k) (pd (unit k) (ch a)) x * u x ^ 2) volume -/ fun_prop
  have k : ∫x,gradSq (fun x=>ch a x*u x) x=∫x,∑k,T k x := by
    unfold gradSq
    --> ⊢ ∫ (x : Space), ∑ k, pd (unit k) (fun x => ch a x * u x) x ^ 2 = ∫ (x : Space), ∑ k, T k x
    rw [integral_finset_sum _ (fun k _=>((t.pd _).pow 2).integrable),integral_finset_sum _ (fun k _=>iT k)]
    --> ⊢ ∑ i, ∫ (a_1 : Space), pd (unit i) (fun x => ch a x * u x) a_1 ^ 2 = ∑ i, ∫ (a : Space), T i a
    refine sum_congr rfl fun k _=>?_
    --> k : Fin 3;  x✝ : k ∈ univ
    --> ⊢ ∫ (a_1 : Space), pd (unit k) (fun x => ch a x * u x) a_1 ^ 2 = ∫ (a : Space), T k a
    have := td k
    --> this : Trial (pd (unit k) (ch a))
    rw [integral_pd_mul_sq c hu,←integral_sub (by fun_prop) (by fun_prop)]
  have i1 := (integrable_finset_sum univ fun k _=>iT k).div_const 2
  --> i1 : Integrable (fun x => (∑ i, T i x) / 2) volume
  have i2 : Integrable fun x=>kk a*(1/‖x-RR a‖*(ch a x*u x)^2) := by fun_prop
  have i3 := (t.pow 2).integrable.const_mul (kk a^2*(1/2-3/8*ss a))
  --> i3 : Integrable (fun x => kk a ^ 2 * (1 / 2 - 3 / 8 * ss a) * (ch a x * u x) ^ 2) volume
  refine ⟨_,((i1.sub i2).add i3).const_mul (aa a),?_,fun x=>?_⟩
  --> ⊢ 0 ≤ (∫ (x : Space), aa a * (((fun x => (∑ i, T i x) / 2) - fun x => kk a * (1 / ‖x - RR a‖ * (ch a x * u x) ^ 2)) + fun x => kk a ^ 2 * (1 / 2 - 3 / 8 * ss a) * (ch a x * u x) ^ 2) x) + …
  · rw [integral_const_mul,integral_add' (i1.sub i2) i3,integral_sub' i1 i2,integral_div,integral_const_mul,integral_const_mul,←k]
    --> ⊢ 0 ≤ aa a * (((∫ (x : Space), gradSq (fun x => ch a x * u x) x) / 2 - kk a * ∫ (a_1 : Space), 1 / ‖a_1 - RR a‖ * (ch a a_1 * u a_1) ^ 2) + kk a ^ 2 * (1 / 2 - 3 / 8 * ss a) * ∫ (a_1 : Space), (ch a a_1 * u a_1) ^ 2) + …
    simp only [fo,rk,mul_assoc] at g ⊢
    --> ⊢ 0 ≤ aa a * (… + kk a ^ 2 * ((1 / 2 - 3 / 8 * ss a) * …)) + aa a * (ss a * (3 * kk a ^ 5 / (8 * Real.pi) * (∫ (x : Space), Real.exp (-kk a * ‖x - RR a‖) * (ch a x * u x)) ^ 2))
    linarith [mul_le_mul_of_nonneg_left g (mul_nonneg A.le S),mul_le_mul_of_nonneg_left l (mul_nonneg A.le (sub_nonneg.2 S1))]
  --> x : Space
  --> ⊢ aa a * (((fun x => (∑ i, T i x) / 2) - fun x => kk a * (1 / ‖x - RR a‖ * (ch a x * u x) ^ 2)) + fun x => kk a ^ 2 * (1 / 2 - 3 / 8 * ss a) * (ch a x * u x) ^ 2) x = …
  · have z : ZZ a=aa a*kk a := by unfold kk;/-> ⊢ ZZ a = aa a * (ZZ a / aa a) -/ field_simp
    have l := chl a x
    --> l : lap (ch a) x = (bb a ^ 2 * ‖x - RR a‖ ^ 2 - 3 * bb a) * ch a x
    simp only [lap,Fin.sum_univ_three] at l
    --> l : pd (unit 0) (pd (unit 0) (ch a)) x + pd (unit 1) (pd (unit 1) (ch a)) x + pd (unit 2) (pd (unit 2) (ch a)) x = …
    simp only [Pi.add_apply,Pi.sub_apply,T,GG,sfe,uu,cc,←ch2,gradSq,Fin.sum_univ_three,z]
    linear_combination (-aa a*ch a x*u x^2/2)*l
lemma nrm (h:N.Facts) {a} (ha:a<6) : ∫x,fo a x^2≤nm a := by
  have B := (h.2.1 a ha).2.1
  --> B : 0 < bb a
  have T (j) (hj:j∈range 16) := (h.2.2.2.2.2.1 a ha j (mem_range.1 hj)).2
  --> T : ∀ j ∈ range 16, 0 ≤ tt a j
  let F (j x) := ww a j*(gto (bb a) (RR a) (fun _=>0) x*gto (tt a j) (RR a) (fun _=>0) x)
  have i (j) (hj:j∈range 16) : Integrable (F j) := by
    have := (((trial_gto (A:=RR a) (l:=fun _=>0) B).tempered_mul (tempered_gto (A:=RR a) (l:=fun _=>0) (T j hj))).rapid.integrable).const_mul (ww a j)
    --> this : Integrable (fun x => ww a j * (gto (tt a j) (RR a) (fun x => 0) x * gto (bb a) (RR a) (fun x => 0) x)) volume
    exact this.congr (.of_forall fun x=>by simp only [F];/-> x : Space  ⊢ ww a j * (gto (tt a j) (RR a) (fun x => 0) x * gto (bb a) (RR a) (fun x => 0) x) = ww a j * (gto (bb a) (RR a) (fun x => 0) x * gto (tt a j) (RR a) (fun x => 0) x) -/ ring)
  refine (integral_mono_of_nonneg (.of_forall fun x=>sq_nonneg _) (integrable_finset_sum _ i) (.of_forall fun x=>?_)).trans (le_of_eq ?_)
  --> x : Space  ⊢ fo a x ^ 2 ≤ (fun a => ∑ i ∈ range 16, F i a) x
  · have := mul_le_mul_of_nonneg_right (major h ha (norm_nonneg (x-RR a))) (sq_nonneg (ch a x))
    --> this : Real.exp (-2 * kk a * ‖x - RR a‖) * ch a x ^ 2 ≤ (∑ j ∈ range 16, ww a j * Real.exp (-tt a j * ‖x - RR a‖ ^ 2)) * ch a x ^ 2
    refine le_trans (le_of_eq ?_) (this.trans (le_of_eq ?_))
    --> ⊢ fo a x ^ 2 = Real.exp (-2 * kk a * ‖x - RR a‖) * ch a x ^ 2
    · simp only [fo,mul_pow,←Real.exp_nat_mul];congr 2;push_cast;/-> ⊢ 2 * (-kk a * ‖x - RR a‖) = -2 * kk a * ‖x - RR a‖ -/ ring
    --> ⊢ (∑ j ∈ range 16, ww a j * Real.exp (-tt a j * ‖x - RR a‖ ^ 2)) * ch a x ^ 2 = (fun a => ∑ i ∈ range 16, F i a) x
    · rw [sum_mul];refine sum_congr rfl fun j _=>?_
      --> j : ℕ;  x✝ : j ∈ range 16  ⊢ ww a j * Real.exp (-tt a j * ‖x - RR a‖ ^ 2) * ch a x ^ 2 = F j x
      simp only [F,ch2,gg,gto,pow_zero,prod_const_one];/-> ⊢ … * Real.exp (-bb a * ‖x - RR a‖ ^ 2) = ww a j * (1 * Real.exp (-bb a * ‖x - RR a‖ ^ 2) * (1 * Real.exp (-tt a j * ‖x - RR a‖ ^ 2))) -/ ring
  --> ⊢ ∫ (a : Space), ∑ i ∈ range 16, F i a = nm a
  · rw [integral_finset_sum _ i,nm];refine sum_congr rfl fun j hj=>?_
    --> j : ℕ;  hj : j ∈ range 16  ⊢ ∫ (a : Space), F j a = ww a j * √(Real.pi / (bb a + tt a j)) ^ 3
    simp only [F]
    --> ⊢ ∫ (a_1 : Space), ww a j * (gto (bb a) (RR a) (fun x => 0) a_1 * gto (tt a j) (RR a) (fun x => 0) a_1) = …
    rw [integral_const_mul,gto_overlap (by linarith [T j hj])]
    --> ⊢ ww a j * ∏ k, qm_overlap (bb a) ((RR a).ofLp k) 0 (tt a j) ((RR a).ofLp k) 0 = …
    have e (h u v) : qm_expansion 0 0 0 h u v=1 := by rw [qm_expansion];/-> ⊢ (if 0 + 0 < 0 then 0 else if 0 > 0 then (if 0 = 0 then 0 else h * qm_expansion (0 - 1) 0 (0 - 1) h u v) + u * qm_expansion (0 - 1) 0 0 h u v + ↑(0 + 1) * qm_expansion (0 - 1) 0 (0 + 1) h u v else if 0 > 0 then (if 0 = 0 then 0 else h * qm_expansion 0 (0 - 1) (0 - 1) h u v) + v * qm_expansion 0 (0 - 1) 0 h u v + ↑(0 + 1) * qm_expansion 0 (0 - 1) (0 + 1) h u v else 1) = 1 -/ simp
    simp [qm_overlap,qm_product,e,div_pow]
lemma lower (h:N.Facts) : low≤quantity := by
  let v (x:Space) := ∑a∈range 6,(qq a*softCoulomb mu ‖x-RR a‖-ZZ a/‖x-RR a‖)
  have hv : Weight v := by dsimp only [v];/-> ⊢ Weight fun x => ∑ a ∈ range 6, (qq a * softCoulomb mu ‖x - RR a‖ - ZZ a / ‖x - RR a‖) -/ fun_prop
  have one (u) (hu:Test u) : -ee*∫x,u x^2≤form₁ v u u+∑a∈range 6,rk a*(∫x,fo a x*u x)^2 := by
    choose! F i p e using fun a (ha:a∈range 6)=>atom h (mem_range.1 ha) hu
    --> F : ℕ → Space → ℝ;  i : ∀ a ∈ range 6, Integrable (F a) volume
    --> p : ∀ a ∈ range 6, 0 ≤ (∫ (x : Space), F a x) + rk a * (∫ (x : Space), fo a x * u x) ^ 2
    --> e : ∀ a ∈ range 6, ∀ (x : Space), F a x = aa a * gg a ‖x - RR a‖ * (gradSq u x / 2) + (GG a ‖x - RR a‖ + (qq a * softCoulomb mu ‖x - RR a‖ - ZZ a / ‖x - RR a‖)) * u x ^ 2
    have s := sum_nonneg p
    --> s : 0 ≤ ∑ i ∈ range 6, ((∫ (x : Space), F i x) + rk i * (∫ (x : Space), fo i x * u x) ^ 2)
    rw [sum_add_distrib,←integral_finset_sum _ i] at s
    --> s : 0 ≤ ∫ (a : Space), ∑ i ∈ range 6, F i a ∂volume + ∑ x ∈ range 6, rk x * (∫ (x_1 : Space), fo x x_1 * u x_1) ^ 2
    have : ∫x,∑a∈range 6,F a x≤∫x,gradSq u x/2+v x*u x^2+ee*u x^2 := by
      refine integral_mono_ae (integrable_finset_sum _ i) (by fun_prop) ?_
      --> ⊢ (fun x => ∑ a ∈ range 6, F a x) ≤ᵐ[volume] fun x => gradSq u x / 2 + v x * u x ^ 2 + ee * u x ^ 2
      filter_upwards [ae_all_iff.2 fun a=>volume.ae_ne (RR a)] with x hx
      --> x : Space;  hx : ∀ (i : ℕ), x ≠ RR i
      --> ⊢ ∑ a ∈ range 6, F a x ≤ gradSq u x / 2 + v x * u x ^ 2 + ee * u x ^ 2
      obtain ⟨a,b⟩ := grid h x hx
      --> a : ∑ a ∈ range 6, GG a ‖x - RR a‖ ≤ ee;  b : ∑ a ∈ range 6, aa a * gg a ‖x - RR a‖ ≤ 1
      rw [sum_congr rfl fun a ha=>e a ha x,sum_add_distrib,←sum_mul,←sum_mul,sum_add_distrib]
      --> ⊢ (∑ i ∈ range 6, aa i * gg i ‖x - RR i‖) * (gradSq u x / 2) + (∑ x_1 ∈ range 6, GG x_1 ‖x - RR x_1‖ + ∑ x_1 ∈ range 6, (qq x_1 * softCoulomb mu ‖x - RR x_1‖ - ZZ x_1 / ‖x - RR x_1‖)) * u x ^ 2 ≤ …
      have g : 0≤gradSq u x := by unfold gradSq;/-> ⊢ 0 ≤ ∑ k, pd (unit k) u x ^ 2 -/ positivity
      dsimp only [v]
      --> ⊢ … ≤ gradSq u x / 2 + (∑ a ∈ range 6, (qq a * softCoulomb mu ‖x - RR a‖ - ZZ a / ‖x - RR a‖)) * u x ^ 2 + ee * u x ^ 2
      linarith [mul_le_mul_of_nonneg_right a (sq_nonneg (u x)),mul_le_mul_of_nonneg_right b g]
    rw [integral_add (by fun_prop) (by fun_prop),integral_add (by fun_prop) (by fun_prop),integral_div,integral_const_mul] at this
    --> this : ∫ (x : Space), ∑ a ∈ range 6, F a x ≤ ((∫ (a : Space), gradSq u a) / 2 + ∫ (a : Space), v a * u a ^ 2) + ee * ∫ (a : Space), u a ^ 2
    rw [form₁_self hv hu.trial];/-> ⊢ -ee * ∫ (x : Space), u x ^ 2 ≤ ((∫ (x : Space), gradSq u x) / 2 + ∫ (x : Space), v x * u x ^ 2) + … -/ linarith
  have pr (a) (ha:a∈range 6) : Rapid (fo a) ∧ 0≤rk a := by
    obtain ⟨A,B,S,-,-,-,Z,-⟩ := h.2.1 a (mem_range.1 ha)
    --> A : 0 < aa a;  B : 0 < bb a;  S : 0 ≤ ss a;  Z : 0 < ZZ a
    have K : 0<kk a := div_pos Z A
    have tc : Rapid (ch a) := rapid_gto (by positivity)
    refine ⟨⟨Measurable.mul (by fun_prop) tc.measurable,fun n=>(tc.decay n).imp fun C c x=>le_trans ?_ (c x)⟩,by unfold rk;/-> ⊢ 0 ≤ aa a * ss a * (3 * kk a ^ 5 / (8 * Real.pi)) -/ positivity⟩
    --> n : ℕ;  C : ℝ;  c : ∀ (x : Space), (1 + ‖x‖) ^ n * |ch a x| ≤ C;  x : Space
    --> ⊢ (1 + ‖x‖) ^ n * |fo a x| ≤ (1 + ‖x‖) ^ n * |ch a x|
    rw [fo,abs_mul,Real.abs_exp]
    --> ⊢ (1 + ‖x‖) ^ n * (Real.exp (-kk a * ‖x - RR a‖) * |ch a x|) ≤ (1 + ‖x‖) ^ n * |ch a x|
    exact mul_le_mul_of_nonneg_left (mul_le_of_le_one_left (abs_nonneg _) (Real.exp_le_one_iff.2 (by nlinarith [norm_nonneg (x-RR a)]))) (by positivity)
  have R := regular_molecule 12 6 nuclei
  --> R : Regular (molecule 12 6 nuclei)
  refine R.le_groundEnergy_iff_states.2 fun ψ ⟨a,b,P,n⟩=>?_
  --> ψ : (Fin 12 → Space) → ℝ;  x✝ : (molecule 12 6 nuclei).IsState ψ;  a : ContDiff ℝ (↑⊤) ψ
  --> b : HasCompactSupport ψ;  P : (molecule 12 6 nuclei).Allowed ψ
  --> n : ∫ (x : Fin 12 → Space), ψ x ^ 2 = 1  ⊢ low ≤ (molecule 12 6 nuclei).energy ψ
  have t : Test ψ := ⟨a,b⟩
  have f (s) := filling_squares (up:=6) s (by norm_num) P t hv (fun a ha=>(pr a ha).1) (fun a ha=>(pr a ha).2) one
  --> f : ∀ (s : ℕ), (↑(spinCount 12 6 s) * -ee - ∑ a ∈ range 6, rk a * ∫ (y : Space), fo a y ^ 2) * ∫ (x : Config 12), ψ x ^ 2 ≤ ∑ i with spin 6 i = s, ((∫ (x : Config 12), gradSqOf i ψ x) / 2 + ∫ (x : Config 12), v (x i) * ψ x ^ 2)
  have F := add_spins (f 0) (f 1)
  --> F : ((↑(spinCount 12 6 0) * -ee - ∑ a ∈ range 6, rk a * ∫ (y : Space), fo a y ^ 2) * ∫ (x : Config 12), ψ x ^ 2) + (↑(spinCount 12 6 1) * -ee - ∑ a ∈ range 6, rk a * ∫ (y : Space), fo a y ^ 2) * ∫ (x : Config 12), ψ x ^ 2 ≤ ∑ i, ((∫ (x : Config 12), gradSqOf i ψ x) / 2 + ∫ (x : Config 12), v (x i) * ψ x ^ 2)
  rw [n,show spinCount 12 6 0=6 by decide,show spinCount 12 6 1=6 by decide,sum_add_distrib] at F
  --> F : (↑6 * -ee - …) * 1 + (↑6 * -ee - …) * 1 ≤ ∑ x, (∫ (x_1 : Config 12), gradSqOf x ψ x_1) / 2 + ∑ x, ∫ (x_1 : Config 12), v (x_1 x) * ψ x_1 ^ 2
  have N := sum_le_sum fun a ha=>mul_le_mul_of_nonneg_left (nrm h (mem_range.1 ha)) (pr a ha).2
  --> N : ∑ i ∈ range 6, rk i * ∫ (x : Space), fo i x ^ 2 ≤ ∑ i ∈ range 6, rk i * nm i
  have i (j:Fin 12) (_:j∈univ) : Integrable fun x=>v (x j)*ψ x^2 := by dsimp only [v];/-> ⊢ Integrable (fun x => (∑ a ∈ range 6, (qq a * softCoulomb mu ‖x j - RR a‖ - ZZ a / ‖x j - RR a‖)) * ψ x ^ 2) volume -/ fun_prop
  have i1 := integrable_finset_sum _ i
  --> i1 : Integrable (fun a => ∑ i, v (a i) * ψ a ^ 2) volume
  have i2 := (t.pow 2).integrable.const_mul (enn-slf/2-6*sf 0)
  --> i2 : Integrable (fun x => (enn - slf / 2 - 6 * sf 0) * ψ x ^ 2) volume
  have d (a b) : ds a b=‖RR a-RR b‖ := by simp [ds,RR,EuclideanSpace.norm_eq,Fin.sum_univ_three,sum_range_succ]
  have O := integral_mono_ae (g:=fun x=>(molecule 12 6 nuclei).potential x*ψ x^2) (i1.add i2) (by fun_prop) (by
    --> ⊢ ((fun a => ∑ i, v (a i) * ψ a ^ 2) + fun x => (enn - slf / 2 - 6 * sf 0) * ψ x ^ 2) ≤ᵐ[volume] fun x => (molecule 12 6 nuclei).potential x * ψ x ^ 2
    filter_upwards [ae_distinct] with x hx
    --> x : Fin 12 → Space;  hx : ∀ (i j : Fin 12), i ≠ j → x i ≠ x j
    --> ⊢ ((fun a => ∑ i, v (a i) * ψ a ^ 2) + fun x => (enn - slf / 2 - 6 * sf 0) * ψ x ^ 2) x ≤ (molecule 12 6 nuclei).potential x * ψ x ^ 2
    simp only [Pi.add_apply]
    --> ⊢ ∑ i, v (x i) * ψ x ^ 2 + (enn - slf / 2 - 6 * sf 0) * ψ x ^ 2 ≤ (molecule 12 6 nuclei).potential x * ψ x ^ 2
    rw [←sum_mul,←add_mul]
    --> ⊢ (∑ i, v (x i) + (enn - slf / 2 - 6 * sf 0)) * ψ x ^ 2 ≤ (molecule 12 6 nuclei).potential x * ψ x ^ 2
    refine mul_le_mul_of_nonneg_right ?_ (sq_nonneg _)
    --> ⊢ ∑ i, v (x i) + (enn - slf / 2 - 6 * sf 0) ≤ (molecule 12 6 nuclei).potential x
    have o := ((posKernel_softCoulomb h.1.le).onsager x (range 6) qq RR).trans (sum_le_sum fun i _=>sum_le_sum fun j hj=>softCoulomb_le mu (norm_pos_iff.2 (sub_ne_zero.2 (hx i j (mem_Iio.1 hj).ne'))))
    --> o : ∑ i, (∑ a ∈ range 6, qq a * softCoulomb mu ‖x i - RR a‖ - softCoulomb mu ‖x i - x i‖ / 2) - (∑ a ∈ range 6, ∑ b ∈ range 6, qq a * softCoulomb mu ‖RR a - RR b‖ * qq b) / 2 ≤ ∑ i, ∑ i_1 < i, 1 / ‖x i - x i_1‖
    simp only [molecule,rep]
    --> ⊢ ∑ i, v (x i) + (enn - slf / 2 - 6 * sf 0) ≤ coulomb nuclei x + enn
    simp only [coulomb,nuc,sum_nucleiOf,v,slf,sfe,d,sum_sub_distrib,RR,sub_self,norm_zero,sum_const,card_univ,Fintype.card_fin,nsmul_eq_mul,Nat.cast_ofNat] at o ⊢
    --> o : ∑ x_1, ∑ a ∈ range 6, qq a * softCoulomb mu ‖x x_1 - !₂[XX a 0, XX a 1, XX a 2]‖ - 12 * (softCoulomb mu 0 / 2) - (∑ a ∈ range 6, ∑ b ∈ range 6, qq a * softCoulomb mu ‖!₂[XX a 0, XX a 1, XX a 2] - !₂[XX b 0, XX b 1, XX b 2]‖ * qq b) / 2 ≤ ∑ i, ∑ i_1 < i, 1 / ‖x i - x i_1‖
    --> ⊢ (long)
    linarith)
  --> O : ∫ (x : Fin 12 → Space), ((fun a => ∑ i, v (a i) * ψ a ^ 2) + fun x => (enn - slf / 2 - 6 * sf 0) * ψ x ^ 2) x ≤ ∫ (x : Fin 12 → Space), (molecule 12 6 nuclei).potential x * ψ x ^ 2
  rw [integral_add' i1 i2,integral_finset_sum _ i,integral_const_mul,n] at O
  --> O : (∑ i, ∫ (a : Fin 12 → Space), v (a i) * ψ a ^ 2) + (enn - slf / 2 - 6 * sf 0) * 1 ≤ …
  rw [energy_eq R.weight t.trial,low]
  --> ⊢ enn - slf / 2 - 6 * sf 0 - 12 * ee - 2 * ∑ a ∈ range 6, rk a * nm a ≤ ∑ i, (∫ (x : Config 12), gradSqOf i ψ x) / (2 * (molecule 12 6 nuclei).mass i) + ∫ (x : Fin 12 → Space), (molecule 12 6 nuclei).potential x * ψ x ^ 2
  simp only [show ∀i,(molecule 12 6 nuclei).mass i=1 from fun _=>rfl,mul_one]
  --> ⊢ … ≤ ∑ x, (∫ (x_1 : Config 12), gradSqOf x ψ x_1) / 2 + …
  push_cast at F
  --> F : (6 * -ee - …) * 1 + (6 * -ee - …) * 1 ≤ …
  linarith
end
end

-- Module U
def U.Facts : Prop :=
  (∀ «p» : ℕ, «p» < (56 : ℕ) → ((0 : ℝ) < (Numerics.«al» «p»))) ∧
  (∀ «i» : ℕ, «i» < (6 : ℕ) → ((0 : ℝ) < (Numerics.«WW» «i» «i»))) ∧
  True
section
section
open QM Numerics Finset
noncomputable def bas (p:ℕ) := gto (al p) !₂[YY p 0,YY p 1,YY p 2] (fun _=>0)
lemma upper (h:U.Facts) : quantity ≤ upp := by
  obtain ⟨h,w,-⟩ := h
  --> h : ∀ p < 56, 0 < al p;  w : ∀ i < 6, 0 < WW i i
  have t : ∀p<56,Trial (bas p) := fun p hp=>trial_gto (h p hp)
  have o := orbitals_of_gramSchmidt (n:=6) (U:=UU) t SS CC WW (by
    --> ⊢ ∀ p < 56, ∀ q < 56, ∫ (y : Space), bas p y * bas q y = SS p q
    intro p hp q hq
    --> p : ℕ;  hp : p < 56;  q : ℕ;  hq : q < 56
    rw [bas,bas,gto_overlap (add_pos (h p hp) (h q hq))]
    --> ⊢ ∏ k, qm_overlap (al p) (!₂[YY p 0, YY p 1, YY p 2].ofLp k) 0 (al q) (!₂[YY q 0, YY q 1, YY q 2].ofLp k) 0 = SS p q
    simp [SS,ov,Fin.prod_univ_three,prod_range_succ]) (by intros;rw [WW]) (by intros;rw [UU]) w
  --> o : Orbitals 6 (combine 56 bas UU)
  obtain ⟨a,b,c⟩ := occupy_spec (N:=12) o o rfl
  --> a : Trial (occupy 12 6 (combine 56 bas UU) (combine 56 bas UU))
  --> b : Pauli 6 (occupy 12 6 (combine 56 bas UU) (combine 56 bas UU))
  --> c : ∫ (x : Config 12), occupy 12 6 (combine 56 bas UU) (combine 56 bas UU) x ^ 2 = 1
  refine (regular_molecule 12 6 nuclei).groundEnergy_le ((smoothable_pauli 6).admits a b) (by rw [c];norm_num) (le_of_eq ?_)
  --> ⊢ (molecule 12 6 nuclei).energy (occupy 12 6 (combine 56 bas UU) (combine 56 bas UU)) = upp * ∫ (x : Config 12), occupy 12 6 (combine 56 bas UU) (combine 56 bas UU) x ^ 2
  rw [c,mul_one,←form_self,(elements_molecule 12 6 nuclei).density (P:=DD) (Q:=DD) t o o rfl (fun _ _=>rfl) (fun _ _=>rfl),rep,upp]
  have P {p q} (hp:p∈range 56) (hq:q∈range 56) := add_pos (h p (mem_range.1 hp)) (h q (mem_range.1 hq))
  --> P : ∀ {p q : ℕ}, p ∈ range 56 → q ∈ range 56 → 0 < al p + al q  ⊢ (long)
  refine congrArg₂ (fun x y:ℝ=>enn+x+y/2) ?_ ?_
  --> ⊢ ∑ p ∈ range 56, ∑ q ∈ range 56, (DD p q + DD p q) * form₁ (fun y => -(List.map (fun n => n.1 / ‖y - n.2‖) nuclei).sum) (bas p) (bas q) = ∑ p ∈ range 56, ∑ q ∈ range 56, (DD p q + DD p q) * (ki p q / 2 - ∑ a ∈ range 6, ZZ a * nu p q a)
  · refine sum_congr rfl fun p hp=>sum_congr rfl fun q hq=>congrArg _ ?_
    --> p : ℕ;  hp : p ∈ range 56;  q : ℕ;  hq : q ∈ range 56
    --> ⊢ … = ki p q / 2 - ∑ a ∈ range 6, ZZ a * nu p q a
    have tp := t p (mem_range.1 hp)
    --> tp : Trial (bas p)
    have tq := t q (mem_range.1 hq)
    --> tq : Trial (bas q)
    have n (a) : nu p q a=∫x,1/‖x-RR a‖*(bas p x*bas q x) := by
      rw [bas,bas,gto_coulomb (P hp hq)]
      --> ⊢ nu p q a = 2 * Real.pi / (al p + al q) * hermiteSum (al p) !₂[YY p 0, YY p 1, YY p 2] (fun x => 0) (al q) !₂[YY q 0, YY q 1, YY q 2] (fun x => 0) fun t => hermiteCoulomb 0 (al p + al q) t (productCentre (al p) !₂[YY p 0, YY p 1, YY p 2] (al q) !₂[YY q 0, YY q 1, YY q 2] - RR a)
      simp [nu,hermiteSum,hermiteCoulomb_zero,KK,ce,RR,productCentre,sum_range_succ,prod_range_succ,mul_assoc]
    simp only [nuc,sum_nucleiOf,n,←integral_const_mul]
    --> ⊢ form₁ (fun y => -∑ x ∈ range 6, ZZ x / ‖y - !₂[XX x 0, XX x 1, XX x 2]‖) (bas p) (bas q) = ki p q / 2 - ∑ x ∈ range 6, ∫ (a : Space), ZZ x * (1 / ‖a - RR x‖ * (bas p a * bas q a))
    rw [form₁_eq (by fun_prop) tp tq,←integral_finset_sum (range 6) (by intros;fun_prop),sub_eq_add_neg,←integral_neg]
    --> ⊢ ∑ k, (∫ (x : Space), pd (unit k) (bas p) x * pd (unit k) (bas q) x) / 2 + ∫ (x : Space), (-∑ x_1 ∈ range 6, ZZ x_1 / ‖x - !₂[XX x_1 0, XX x_1 1, XX x_1 2]‖) * (bas p x * bas q x) = ki p q / 2 + ∫ (a : Space), -∑ i ∈ range 6, ZZ i * (1 / ‖a - RR i‖ * (bas p a * bas q a))
    congr 1
    --> ⊢ ∑ k, (∫ (x : Space), pd (unit k) (bas p) x * pd (unit k) (bas q) x) / 2 = ki p q / 2
    · simp only [bas,gto_slopes (P hp hq)]
      --> ⊢ ∑ x, (∏ x_1, if x_1 = x then qm_slopes (al p) (![YY p 0, YY p 1, YY p 2] x_1) 0 (al q) (![YY q 0, YY q 1, YY q 2] x_1) 0 else qm_overlap (al p) (![YY p 0, YY p 1, YY p 2] x_1) 0 (al q) (![YY q 0, YY q 1, YY q 2] x_1) 0) / 2 = ki p q / 2
      simp [ki,ov,Fin.sum_univ_three,Fin.prod_univ_three,sum_range_succ,prod_range_succ];ring
    --> ⊢ ∫ (x : Space), (-∑ x_1 ∈ range 6, ZZ x_1 / ‖x - !₂[XX x_1 0, XX x_1 1, XX x_1 2]‖) * (bas p x * bas q x) = ∫ (a : Space), -∑ i ∈ range 6, ZZ i * (1 / ‖a - RR i‖ * (bas p a * bas q a))
    · congr 1;ext x;simp only [sum_range_succ,sum_range_zero,RR];ring
  --> ⊢ ∑ p ∈ range 56, ∑ q ∈ range 56, ∑ r ∈ range 56, ∑ s ∈ range 56, ((DD p q + DD p q) * (DD r s + DD r s) - DD p s * DD q r - DD p s * DD q r) * ∫ (y : Space) (z : Space), (bas p * bas q) y * (bas r * bas s) z / ‖y - z‖ = ∑ p ∈ range 56, ∑ q ∈ range 56, ∑ r ∈ range 56, ∑ s ∈ range 56, ((DD p q + DD p q) * (DD r s + DD r s) - DD p s * DD q r - DD p s * DD q r) * er p q r s
  · refine sum_congr rfl fun p hp=>sum_congr rfl fun q hq=>sum_congr rfl fun r hr=>sum_congr rfl fun s hs=>congrArg _ ?_
    --> p : ℕ;  hp : p ∈ range 56;  q : ℕ;  hq : q ∈ range 56;  r : ℕ;  hr : r ∈ range 56;  s : ℕ
    --> hs : s ∈ range 56
    --> ⊢ ∫ (y : Space) (z : Space), (bas p * bas q) y * (bas r * bas s) z / ‖y - z‖ = er p q r s
    simp only [Pi.mul_apply,bas]
    --> ⊢ ∫ (y : Space) (z : Space), gto (al p) !₂[YY p 0, YY p 1, YY p 2] (fun x => 0) y * gto (al q) !₂[YY q 0, YY q 1, YY q 2] (fun x => 0) y * (gto (al r) !₂[YY r 0, YY r 1, YY r 2] (fun x => 0) z * gto (al s) !₂[YY s 0, YY s 1, YY s 2] (fun x => 0) z) / ‖y - z‖ = er p q r s
    rw [gto_repulsion (P hp hq) (P hr hs)]
    simp [er,hermiteSum,hermiteCoulomb_zero,KK,ce,productCentre,sum_range_succ,prod_range_succ,mul_assoc]
end
end

-- Module Main
def Main.Facts : Prop :=
  ((-(39.53491 : ℝ)) ≤ Numerics.«low») ∧
  (Numerics.«upp» < (-(24.38687 : ℝ))) ∧
  True
theorem Facts.N (h : _root_.Facts) : N.Facts := …  -- left out, as it's much like another proof
theorem Facts.U (h : _root_.Facts) : U.Facts :=
  ⟨h.2.2.2.2.2.2.2.2.1, h.2.2.2.2.2.2.2.2.2.1, trivial⟩
theorem Facts.Main (h : _root_.Facts) : Main.Facts :=
  ⟨h.2.2.2.2.2.2.2.2.2.2.1, h.2.2.2.2.2.2.2.2.2.2.2.1, trivial⟩
section
theorem main : Facts → Claim (-39.53491) ∧ ¬Claim (-24.38687) := fun h =>
  ⟨le_trans h.Main.1 (lower h.N), not_le.2 (lt_of_le_of_lt (upper h.U) h.Main.2.1)⟩
end
```
